# Energy of the molecule BeLiH (SMILES [Li][BeH]) with one Li–Be bond stretched to about 1.3 times its length: bounds proved in Lean

## Problem

I want rigorous lower and upper bounds on the ground-state energy of the molecule BeLiH (SMILES [Li][BeH]) with one Li–Be bond stretched to about 1.3 times its length, in hartree. It has 8 electrons, whose total spin is free. The Hamiltonian is the nonrelativistic Coulomb one, with fixed point nuclei, and the energy includes their repulsion. The Lean file below gives their positions in bohr.

## Result

The exact value is between -43.8798 and 3.9396.

## The claim in Lean 4

```lean
import Mathlib

open MeasureTheory

abbrev Space := EuclideanSpace ℝ (Fin 3)

/-- `N` quantum particles: their masses, their potential energy, and a condition on their wave function. -/
structure Particles (N : ℕ) where
  mass : Fin N → ℝ
  potential : (Fin N → Space) → ℝ
  Allowed : ((Fin N → Space) → ℝ) → Prop

def Particles.IsState {N : ℕ} (S : Particles N) (ψ : (Fin N → Space) → ℝ) : Prop :=
  ContDiff ℝ (⊤ : ℕ∞) ψ ∧ HasCompactSupport ψ ∧ S.Allowed ψ ∧ ∫ x, ψ x ^ 2 = 1

noncomputable def kinetic {N : ℕ} (mass : Fin N → ℝ) (ψ : (Fin N → Space) → ℝ)
    (x : Fin N → Space) : ℝ :=
  ∑ i, ∑ k, fderiv ℝ ψ x (Pi.single i (EuclideanSpace.single k 1)) ^ 2 / (2 * mass i)

noncomputable def Particles.energy {N : ℕ} (S : Particles N) (ψ : (Fin N → Space) → ℝ) : ℝ :=
  ∫ x, (kinetic S.mass ψ x + S.potential x * ψ x ^ 2)

noncomputable def Particles.groundEnergy {N : ℕ} (S : Particles N) : ℝ :=
  sInf (S.energy '' {ψ | S.IsState ψ})

/-- The Pauli principle for electrons, of which the first `up` have spin up and the rest spin down. -/
def Pauli {N : ℕ} (up : ℕ) (ψ : (Fin N → Space) → ℝ) : Prop :=
  ∀ i j : Fin N, i ≠ j → (i.val < up ↔ j.val < up) → ∀ x, ψ (x ∘ Equiv.swap i j) = -ψ x

/-- The Coulomb energy of electrons at `x`, among nuclei given as (charge, position). -/
noncomputable def coulomb {N : ℕ} (nuclei : List (ℝ × Space)) (x : Fin N → Space) : ℝ :=
  ∑ i, ((∑ j ∈ Finset.Iio i, 1 / ‖x i - x j‖) - (nuclei.map fun n => n.1 / ‖x i - n.2‖).sum)

/-- The Coulomb repulsion of the nuclei, with each pair counted once. -/
noncomputable def nuclearRepulsion : List (ℝ × Space) → ℝ
  | [] => 0
  | n :: rest => (rest.map fun m => n.1 * m.1 / ‖n.2 - m.2‖).sum + nuclearRepulsion rest

/-- `N` electrons, `up` of them with spin up, among fixed nuclei. -/
noncomputable def molecule (N up : ℕ) (nuclei : List (ℝ × Space)) : Particles N where
  mass _ := 1
  potential x := coulomb nuclei x + nuclearRepulsion nuclei
  Allowed := Pauli up

/-- The same particles, with a further condition on their wave function. -/
def Particles.restrict {N : ℕ} (S : Particles N) (P : ((Fin N → Space) → ℝ) → Prop) : Particles N :=
  { S with Allowed := fun ψ => S.Allowed ψ ∧ P ψ }

/-- The same particles, with `V` added to their potential energy. -/
def Particles.perturb {N : ℕ} (S : Particles N) (V : (Fin N → Space) → ℝ) : Particles N :=
  { S with potential := fun x => S.potential x + V x }

/-- The energy levels, by the min-max principle. They are counted from 0, with multiplicity. -/
noncomputable def Particles.level {N : ℕ} (S : Particles N) (k : ℕ) : ℝ :=
  sInf {E | ∃ ψ : Fin (k + 1) → (Fin N → Space) → ℝ, ∀ c : Fin (k + 1) → ℝ, ∑ a, c a ^ 2 = 1 →
    S.IsState (∑ a, c a • ψ a) ∧ S.energy (∑ a, c a • ψ a) ≤ E}

noncomputable def mean {N : ℕ} (f ψ : (Fin N → Space) → ℝ) : ℝ :=
  ∫ x, f x * ψ x ^ 2

/-- The value of `A` in the ground state, or its least value if there are several: the lower limit of
`A ψ` as the energy of `ψ` tends to the lowest. -/
noncomputable def Particles.groundValue {N : ℕ} (S : Particles N) (A : ((Fin N → Space) → ℝ) → ℝ) : ℝ :=
  sSup {a | ∃ ε > 0, ∀ ψ, S.IsState ψ → S.energy ψ ≤ S.groundEnergy + ε → a ≤ A ψ}

noncomputable def nuclei : List (ℝ × Space) :=
  [(3, !₂[0, 0, 4.021]), (4, !₂[0, 0, -1.899]), (1, !₂[0, 0, -4.465])]

noncomputable def quantity : ℝ :=
  (molecule 8 4 nuclei).groundEnergy

def Claim (bound : ℝ) : Prop :=
  bound ≤ quantity
```

No numerical facts are assumed, so `Facts` below is just `True`.

## Proof

Comments that start with `-->` or `/->` are Lean's own output: what is new in the first goal and its hypotheses before the next tactic, apart from very long entries. In them, … is a subterm that hasn't changed since that goal or hypothesis was last shown.

```lean
noncomputable section
set_option maxHeartbeats 2000000
open Filter Topology Finset
def f (s:ℝ) := (max (1-s*(25/74)) 0)^2
lemma fb (s:ℝ) (h:0≤ s) : 0≤ f s ∧ f s≤ 1 :=
  ⟨sq_nonneg _,pow_le_one₀ (le_max_right _ _) (max_le (by linarith) (by norm_num))⟩
lemma fz (s:ℝ) (h:74/25≤ s) : f s=0 := by
  rw [f,max_eq_right (by linarith)]; /-> ⊢ 0 ^ 2 = 0 -/ simp
lemma ff (s t d:ℝ) (h:0<d) (k:d≤ s+t) : 103/50*(f s*f t)≤ 1/d := by
  rcases le_total (74/25) s with a|a
  --> a : 74 / 25 ≤ s
  · simp [fz s a,h.le]
  --> a : s ≤ 74 / 25
  rcases le_total (74/25) t with b|b
  --> b : 74 / 25 ≤ t
  · simp [fz t b,h.le]
  --> b : t ≤ 74 / 25
  obtain ⟨u,e⟩ : ∃u,u=1-(s+t)*(25/148) := ⟨_,rfl⟩
  have p : 0≤ u := by linarith
  have q : f s*f t≤ (u^2)^2 := by
    rw [f,f,←mul_pow]
    --> ⊢ (max (1 - s * (25 / 74)) 0 * max (1 - t * (25 / 74)) 0) ^ 2 ≤ (u ^ 2) ^ 2
    apply pow_le_pow_left₀ (by positivity)
    --> ⊢ max (1 - s * (25 / 74)) 0 * max (1 - t * (25 / 74)) 0 ≤ u ^ 2
    rw [max_eq_left (by linarith),max_eq_left (by linarith),e]
    --> ⊢ (1 - s * (25 / 74)) * (1 - t * (25 / 74)) ≤ (1 - (s + t) * (25 / 148)) ^ 2
    nlinarith [sq_nonneg (s-t)]
  have r := mul_le_mul q (show d≤ 148/25*(1-u) by linarith) h.le (by positivity)
  --> r : f s * f t * d ≤ (u ^ 2) ^ 2 * (148 / 25 * (1 - u))
  have : 0≤ (u-4/5)^2*(u^3+3/5*u^2+8/25*u+16/125) := by positivity
  rw [le_div_iff₀ h]; /-> ⊢ 103 / 50 * (f s * f t) * d ≤ 1 -/ linarith
lemma dsq (s:ℝ) : HasDerivAt (fun s:ℝ=>(max s 0)^2) (2*max s 0) s := …  -- left out, as it's proved elsewhere
def Good (G D:ℝ→ℝ) := (∀s,HasDerivAt G (D s) s) ∧ Continuous D ∧ ∀s,0<s→D s*s≤ G s
def G0 (s:ℝ) := (max ((2)-s) 0)^2*(6155607*s^7/25600000 - 22929109*s^6/25600000 + 19121991*s^5/12800000 - 246127*s^4/256000 + 444801*s^3/640000 + 265251*s^2/800000 + 104979*s/160000 + 3/4)
def D0 (s:ℝ) := (max ((2)-s) 0)^2*(43089249*s^6/25600000 - 68787327*s^5/12800000 + 19121991*s^4/2560000 - 246127*s^3/64000 + 1334403*s^2/640… (a table of numbers)
def e0 (s:ℝ) := G0 s^2/2-D0 s/2-G0 s/s+3/s-103/50*(154521/100000*f s-f s^2/2)
lemma z0 (s:ℝ) (h:(2)≤ s) : G0 s=0 ∧ D0 s=0 := by
  simp [G0,D0,max_eq_right (sub_nonpos.2 h)]
lemma m0 (s:ℝ) (h:0<s) : D0 s*s≤ G0 s := by
  rcases le_total (2) s with hi|hi
  --> hi : 2 ≤ s
  · simp [z0 s hi]
  --> hi : s ≤ 2
  have lo := h.le
  --> lo : 0 ≤ s
  simp only [e0,G0,D0,f,max_eq_left (sub_nonneg.2 hi),max_eq_left (show 0≤ 1-s*(25/74) by linarith)]
  have N : 0≤ (-6155607*s^9/3200000 + 332860759*s^8/25600000 - 231874269*s^7/6400000 + 33663133*s^6/640000 - 16826173*s^5/400000 + 30212049*s^4/1600000 - 210987*s^3/50000 + 27411*s^2/50000 + 3) := by (have A := sub_nonneg.2 lo; have B := sub_nonneg.2 hi; have C : ∀ a b:ℝ,0≤ a→0≤ b→0≤ (3/512)*a^0*b^9+(27/512)*a^1*b^8+(1377411/6400000)*a^2*b^7+(2919903/6400000)*a^3*b^6+(10472469/10240000)*a^4*b^5+(11289061/51200000)*a^5*b^4+(16418381/12800000)*a^6*b^3+(2688903/25600000)*a^7*b^2+(5930323/25600000)*a^8*b^1+(0)*a^9*b^0 := (by intros; positivity); /-> A : 0 ≤ s - 0;  B : 0 ≤ 2 - s -/ exact (C _ _ A B).trans_eq (by ring))
  apply le_of_sub_nonneg
  refine (div_nonneg N (show (0:ℝ)≤ (1) by positivity)).trans_eq ?_
  field_simp
  ring
lemma i0 (s:ℝ) (h:0<s) (hi:s≤ (2)) : e0 s+(4/(148/25-s)+1/(4243/500-s))≤ 375027/100000 := by
  have lo := h.le
  simp only [e0,G0,D0,f,max_eq_left (sub_nonneg.2 hi),max_eq_left (show 0≤ 1-s*(25/74) by linarith)]
  have d0 : 0<(148/25 - s) := by linarith
  have d1 : 0<(4243/500 - s) := by linarith
  have N : 0≤ (-37891497538449*s^20/1310720000000000 + 565641030787407147*s^19/655360000000000000 - 90633314452010092093*s^18/8192000000000000000 + 1342708124644132606927*s^17/16384000000000000000 - … (the rest is mostly numbers)
lemma g0 : Good G0 D0 := by
  refine ⟨fun s=>?_,by unfold D0; fun_prop,m0⟩
  --> s : ℝ  ⊢ HasDerivAt G0 (D0 s) s
  have h := ((dsq _).comp s ((hasDerivAt_id' s).const_sub (2))).fun_mul (((hasDerivAt_pow 0 s).const_mul (3/4:ℝ)).fun_add <| ((hasDerivAt_pow 1 s).const_mul (104979/160000:ℝ)).fun_add <| ((hasDerivAt_pow 2 s).const_mul (265251/800000:ℝ)).fun_add <| ((hasDerivAt_pow 3 s).const_mul (444801/640000:ℝ)).fun_add <| ((hasDerivAt_pow 4 s).const_mul (-246127/256000:ℝ)).fun_add <| ((hasDerivAt_pow 5 s).const_mul (19121991/12800000:ℝ)).fun_add <| ((hasDerivAt_pow 6 s).const_mul (-22929109/25600000:ℝ)).fun_add <| ((hasDerivAt_pow 7 s).const_mul (6155607/25600000:ℝ)))
  refine (h.congr_deriv ?_).congr_of_eventuallyEq (.of_forall fun t=>?_)
  all_goals (simp only [G0,D0,Function.comp]; push_cast; ring)
lemma o0 (s d:ℝ) (h:(2)≤ s) (p:0<d) (q:d≤ s) : e0 s≤ 3/d := by
  have : 3/s≤ 3/d := by gcongr
  have := fb s (by linarith)
  --> this : 0 ≤ f s ∧ f s ≤ 1
  simp only [e0,z0 s h,zero_div]
  --> ⊢ 0 ^ 2 / 2 - 0 - 0 + 3 / s - 103 / 50 * (154521 / 100000 * f s - f s ^ 2 / 2) ≤ 3 / d
  nlinarith
def G1 (s:ℝ) := (max ((33/20)-s) 0)^2*(1065210880000*s^7/468802872747 - 10789843456000*s^6/1406408618241 + 15624448000*s^5/1578460851 - 2496726400*s^4/430489323 + 35010080*s^3/13045131 + 435176*s^2/658845 + 1230334*s/898425 + 1600/1089)
def D1 (s:ℝ) := (max ((33/20)-s) 0)^2*(7456476160000*s^6/468802872747 - 21579686912000*s^5/468802872747 + 78122240000*s^4/1578460851 - 99869… (a table of numbers)
def e1 (s:ℝ) := G1 s^2/2-D1 s/2-G1 s/s+4/s-103/50*(96533/25000*f s-f s^2/2)
lemma z1 (s:ℝ) (h:(33/20)≤ s) : G1 s=0 ∧ D1 s=0 := by
  simp [G1,D1,max_eq_right (sub_nonpos.2 h)]
lemma m1 (s:ℝ) (h:0<s) : D1 s*s≤ G1 s := …  -- left out, as it's much like another proof
lemma i1 (s:ℝ) (h:0<s) (hi:s≤ (33/20)) : e1 s+(3/(148/25-s)+1/(1283/500-s))≤ 375027/100000 := …  -- left out, as it's much like another proof
lemma g1 : Good G1 D1 := …  -- left out, as it's much like another proof
lemma o1 (s d:ℝ) (h:(33/20)≤ s) (p:0<d) (q:d≤ s) : e1 s≤ 4/d := …  -- left out, as it's much like another proof
lemma oo (s:ℝ) (lo:33/20≤ s) : e1 s≤ 3/2 := by
  rcases le_total (74/25) s with hi|hi
  --> hi : 74 / 25 ≤ s
  · linarith [o1 s _ lo (by norm_num) hi]
  --> hi : s ≤ 74 / 25
  simp only [e1,z1 s lo,f,max_eq_left (show 0≤ 1-s*(25/74) by linarith)]
  --> ⊢ 0 ^ 2 / 2 - 0 / 2 - 0 / s + 4 / s - 103 / 50 * (96533 / 25000 * (1 - s * (25 / 74)) ^ 2 - ((1 - s * (25 / 74)) ^ 2) ^ 2 / 2) ≤ 3 / 2
  have d0 : 0<(s) := by linarith
  have N : 0≤ (-1609375*s^5/119946304 + 64375*s^4/405224 + 2217899*s^3/10952000 - 7367899*s^2/1850000 + 10530399*s/1250000 - 4) := by (have A := sub_nonneg.2 lo; have B := sub_nonneg.2 hi; have C : ∀ a b:ℝ,0≤ a→0≤ b→0≤ (1176037555946224325/4627467193843699904)*a^0*b^5+(16111702174987805/15633335114336824)*a^1*b^4+(6517797017895/5709764468348)*a^2*b^3+(11516240470/38579489651)*a^3*b^2+(2350000000/38579489651)*a^4*b^1+(4400000000/38579489651)*a^5*b^0 := (by intros; positivity); /-> A : 0 ≤ s - 33 / 20;  B : 0 ≤ 74 / 25 - s -/ exact (C _ _ A B).trans_eq (by ring))
  apply le_of_sub_nonneg
  --> ⊢ 0 ≤ 3 / 2 - (0 ^ 2 / 2 - 0 / 2 - 0 / s + 4 / s - …)
  refine (div_nonneg N (show (0:ℝ)≤ (1*(s)) by positivity)).trans_eq ?_
  --> ⊢ (-1609375 * s ^ 5 / 119946304 + 64375 * s ^ 4 / 405224 + 2217899 * s ^ 3 / 10952000 - 7367899 * s ^ 2 / 1850000 + 10530399 * s / 1250000 - 4) / (1 * s) = …
  field_simp
  ring
def G2 (s:ℝ) := (max ((9/10)-s) 0)^2*(-69104960000*s^7/387420489 + 28086905000*s^6/43046721 - 457084600*s^5/531441 + 289882600*s^4/531441 - 9773330*s^3/59049 + 243376*s^2/10935 + 29771*s/18225 + 100/81)
def D2 (s:ℝ) := (max ((9/10)-s) 0)^2*(-483734720000*s^6/387420489 + 56173810000*s^5/14348907 - 2285423000*s^4/531441 + 1159530400*s^3/531441… (a table of numbers)
def e2 (s:ℝ) := G2 s^2/2-D2 s/2-G2 s/s+1/s
lemma z2 (s:ℝ) (h:(9/10)≤ s) : G2 s=0 ∧ D2 s=0 := by
  simp [G2,D2,max_eq_right (sub_nonpos.2 h)]
lemma m2 (s:ℝ) (h:0<s) : D2 s*s≤ G2 s := by
  rcases le_total (9/10) s with hi|hi
  --> hi : 9 / 10 ≤ s
  · simp [z2 s hi]
  --> hi : s ≤ 9 / 10
  have lo := h.le
  --> lo : 0 ≤ s
  simp only [e2,G2,D2,f,max_eq_left (sub_nonneg.2 hi),max_eq_left (show 0≤ 1-s*(25/74) by linarith)]
  have N : 0≤ (552839680000*s^9/387420489 - 32595031000*s^8/4782969 + 6948128000*s^7/531441 - 774168850*s^6/59049 + 435549856*s^5/59049 - 24997588*s^4/10935 + 2095793*s^3/6075 - 55087*s^2/3375 + 1) := by (rcases le_total s (9/20) with hi|lo; (have A := sub_nonneg.2 lo; have B := sub_nonneg.2 hi; have C : ∀ a b:ℝ,0≤ a→0≤ b→0≤ (512000000000/387420489)*a^0*b^9+(512000000000/43046721)*a^1*b^8+(5579909120000/129140163)*a^2*b^7+(5250864640000/43046721)*a^3*b^6+(25851015680000/129140163)*a^4*b^5+(76428943360000/387420489)*a^5*b^4+(48750323440000/387420489)*a^6*b^3+(6765529840000/129140163)*a^7*b^2+(5050240420000/387420489)*a^8*b^1+(566863300000/387420489)*a^9*b^0 := (by intros; positivity); exact (C _ _ A B).trans_eq (by ring)); /-> lo : 9 / 20 ≤ s -/ (have A := sub_nonneg.2 lo; have B := sub_nonneg.2 hi; have C : ∀ a b:ℝ,0≤ a→0≤ b→0≤ (566863300000/387420489)*a^0*b^9+(5153298980000/387420489)*a^1*b^8+(21121058000000/387420489)*a^2*b^7+(50707140400000/387420489)*a^3*b^6+(25542428800000/129140163)*a^4*b^5+(8231733440000/43046721)*a^5*b^4+(47455788800000/387420489)*a^6*b^3+(21155088640000/387420489)*a^7*b^2+(4777292800000/387420489)*a^8*b^1+(0)*a^9*b^0 := (by intros; positivity); /-> A : 0 ≤ s - 9 / 20;  B : 0 ≤ 9 / 10 - s -/ exact (C _ _ A B).trans_eq (by ring)))
  apply le_of_sub_nonneg
  refine (div_nonneg N (show (0:ℝ)≤ (1) by positivity)).trans_eq ?_
  field_simp
  ring
lemma i2 (s:ℝ) (h:0<s) (hi:s≤ (9/10)) : e2 s+(19/10)≤ 375027/100000 := by
  have lo := h.le
  simp only [e2,G2,D2,f,max_eq_left (sub_nonneg.2 hi),max_eq_left (show 0≤ 1-s*(25/74) by linarith)]
  have N : 0≤ (-2387747748300800000000*s^18/150094635296999121 + 321782616207680000000*s^17/1853020188851841 - 532787025584541500000*s^16/617673396283947 + 59230020243635200000*s^15/22876792454961 - 120234526054188650000*s^14/22876792454961 + 19432101600885064000*s^13/2541865828329 - … (the rest is mostly numbers)
lemma g2 : Good G2 D2 := …  -- left out, as it's much like another proof
lemma o2 (s d:ℝ) (h:(9/10)≤ s) (p:0<d) (q:d≤ s) : e2 s≤ 1/d := …  -- left out, as it's much like another proof

lemma tot (a b c:ℝ) (p:0<a) (q:0<b) (r:0<c) (h:148/25≤ a+b) (k:4243/500≤ a+c) (l:1283/500≤ b+c) :
    e0 a+e1 b+e2 c≤ (375027/100000) ∧ (G1 b=0∧G2 c=0 ∨ G0 a=0∧G2 c=0 ∨ G0 a=0∧G1 b=0) := by
  rcases le_total a 2 with A|A
  --> A : a ≤ 2
  · exact ⟨by linarith [i0 a p A,o1 b (148/25-a) (by linarith) (by linarith) (by linarith),o2 c (4243/500-a) (by linarith) (by linarith) (by linarith)],.inl ⟨(z1 b (by linarith)).1,(z2 c (by linarith)).1⟩⟩
  --> A : 2 ≤ a
  rcases le_total b (33/20) with B|B
  --> B : b ≤ 33 / 20
  · exact ⟨by linarith [i1 b q B,o0 a (148/25-b) (by linarith) (by linarith) (by linarith),o2 c (1283/500-b) (by linarith) (by linarith) (by linarith)],.inr (.inl ⟨(z0 a A).1,(z2 c (by linarith)).1⟩)⟩
  --> B : 33 / 20 ≤ b
  refine ⟨?_,.inr (.inr ⟨(z0 a A).1,(z1 b B).1⟩)⟩
  --> ⊢ e0 a + e1 b + e2 c ≤ 375027 / 100000
  have := oo b B
  --> this : e1 b ≤ 3 / 2
  rcases le_total c (9/10) with C|C
  --> C : c ≤ 9 / 10
  · linarith [i2 c r C,o0 a (15/2) (by linarith) (by linarith) (by linarith)]
  --> C : 9 / 10 ≤ c
  rcases le_total a 4 with D|D
  --> D : a ≤ 4
  · linarith [o0 a 2 (by linarith) (by linarith) (by linarith),o2 c 4 (by linarith) (by linarith) (by linarith)]
  --> D : 4 ≤ a
  · linarith [o0 a 4 (by linarith) (by linarith) (by linarith),o2 c (9/10) (by linarith) (by linarith) (by linarith)]
abbrev X := Fin 8→Space
def S (n:ℕ) (a y:Space) := √(∑k,(y k-a k)^2+1/((n:ℝ)+1))
lemma sp (n a y) : 0<S n a y := by unfold S; /-> ⊢ 0 < √(∑ k, (y.ofLp k - a.ofLp k) ^ 2 + 1 / (↑n + 1)) -/ positivity
lemma sn (n a y) : S n a y≠0 := (sp n a y).ne'
lemma nr (a y:Space) : ‖y-a‖=√(∑k,(y k-a k)^2) := by simp [EuclideanSpace.norm_eq]
lemma sg (n a y) : ‖y-a‖≤ S n a y := by
  rw [nr]; /-> ⊢ √(∑ k, (y.ofLp k - a.ofLp k) ^ 2) ≤ S n a y -/ exact Real.sqrt_le_sqrt (le_add_of_nonneg_right (by positivity))
@[fun_prop] lemma sc (n a) : Continuous (S n a) := by unfold S; /-> ⊢ Continuous fun y => √(∑ k, (y.ofLp k - a.ofLp k) ^ 2 + 1 / (↑n + 1)) -/ fun_prop
@[fun_prop] lemma sd (n a) : Differentiable ℝ (S n a) :=
  Differentiable.sqrt (by fun_prop) (fun x=>by positivity)
def vv (i:Fin 8) (k:Fin 3) : X := Pi.single i (EuclideanSpace.single k 1)
def Z (g:X→ℝ) := Integrable g ∧ ∫x,g x=0
lemma Z.add {g h} (a:Z g) (b:Z h) : Z fun x=>g x+h x := ⟨a.1.add b.1,by rw [integral_add a.1 b.1,a.2,b.2,add_zero]⟩
lemma zs {n} {g:Fin n→X→ℝ} (h:∀i,Z (g i)) : Z fun x=>∑i,g i x :=
  ⟨integrable_finset_sum _ fun i _=>(h i).1,by rw [integral_finset_sum _ fun i _=>(h i).1]; /-> ⊢ ∑ i, ∫ (a : X), g i a = 0 -/ exact sum_eq_zero fun i _=>(h i).2⟩
def A0 : Space := !₂[0,0,4.021]
def A1 : Space := !₂[0,0,-1.899]
def A2 : Space := !₂[0,0,-4.465]
lemma nu : nuclei=[(3,A0),(4,A1),(1,A2)] := rfl
lemma ds : ‖A0-A1‖=148/25 ∧ ‖A0-A2‖=4243/500 ∧ ‖A1-A2‖=1283/500 := by
  refine ⟨?_,?_,?_⟩ <;> rw [nr,Real.sqrt_eq_iff_mul_self_eq_of_pos (by norm_num)] <;> simp [A0,A1,A2,Fin.sum_univ_three] <;> norm_num
lemma nn : 3.939≤ nuclearRepulsion nuclei ∧ nuclearRepulsion nuclei<3.9395 := by
  norm_num [nu,nuclearRepulsion,ds]
lemma tr (n a b y) : ‖a-b‖≤ S n a y+S n b y := by
  linarith [sg n a y,sg n b y,norm_sub_le_norm_sub_add_norm_sub a y b,norm_sub_rev a y]
lemma pair (n) (x y:Space) (h:x≠y) : 103/50*(f (S n A0 x)*f (S n A0 y))+103/50*(f (S n A1 x)*f (S n A1 y))≤ 1/‖x-y‖ := by
  have k (a) := ff (S n a x) (S n a y) ‖x-y‖ (norm_pos_iff.2 (sub_ne_zero.2 h)) (by
    --> a : Space  ⊢ ‖x - y‖ ≤ S n a x + S n a y
    linarith [sg n a y,sg n a x,norm_sub_le_norm_sub_add_norm_sub x a y,norm_sub_rev a y])
  --> k : ∀ (a : Space), 103 / 50 * (f (S n a x) * f (S n a y)) ≤ 1 / ‖x - y‖
  rcases le_total (74/25) (S n A0 x) with a|a
  --> a : 74 / 25 ≤ S n A0 x
  · rw [fz _ a]; /-> ⊢ 103 / 50 * (0 * f (S n A0 y)) + 103 / 50 * (f (S n A1 x) * f (S n A1 y)) ≤ 1 / ‖x - y‖ -/ linarith [k A1]
  --> a : S n A0 x ≤ 74 / 25
  · rw [fz (S n A1 x) (by linarith [tr n A0 A1 x,ds.1])]; /-> ⊢ 103 / 50 * (f (S n A0 x) * f (S n A0 y)) + 103 / 50 * (0 * f (S n A1 y)) ≤ 1 / ‖x - y‖ -/ linarith [k A0]
lemma quad (u:Fin 8→ℝ) (t:ℝ) : ∑i,(t*u i-u i^2/2)≤ t^2/2+∑i,∑j∈Iio i,u i*u j := by
  have (i:Fin 8) : Iio i=univ.filter (· < i) := by ext; /-> ⊢ a✝ ∈ Iio i ↔ a✝ ∈ {x | x < i} -/ simp
  simp only [this,sum_filter,Fin.sum_univ_eight]
  have h := sq_nonneg (∑i,u i-t)
  --> h : 0 ≤ (∑ i, u i - t) ^ 2  ⊢ (long)
  rw [Fin.sum_univ_eight] at h
  --> h : 0 ≤ (u 0 + u 1 + u 2 + u 3 + u 4 + u 5 + u 6 + u 7 - t) ^ 2  ⊢ (long)
  simp; linarith
lemma ane (i j:Fin 8) : ∀ᵐx:X,j < i→x i≠x j := by
  by_cases h:j < i
  swap
  --> h : ¬j < i
  · simp [h]
  --> h : j < i
  let l : X→ₗ[ℝ]Space := (LinearMap.proj i:X→ₗ[ℝ]Space)-LinearMap.proj j
  have := Measure.addHaar_submodule (volume:Measure X) l.ker (by
    --> ⊢ l.ker ≠ ⊤
    intro e
    --> e : l.ker = ⊤  ⊢ False
    have : vv i 0∈l.ker := by rw [e]; /-> ⊢ vv i 0 ∈ ⊤ -/ trivial
    simp [l,vv,h.ne] at this)
  --> this : volume ↑l.ker = 0
  filter_upwards [measure_eq_zero_iff_ae_notMem.1 this] with x k _
  --> x : X;  k : x ∉ ↑l.ker
  simpa [l,sub_eq_zero] using k
abbrev M := molecule 8 4 nuclei
abbrev K (p:X→ℝ) := kinetic (fun _=>1) p
lemma en (p) : M.energy p=∫x,K p x+(coulomb nuclei x+nuclearRepulsion nuclei)*p x^2 := rfl
section
variable {p:X→ℝ} (H:M.IsState p)
include H
lemma ii {g:X→ℝ} (c:Continuous g) (h:∀x,p x=0→ g x=0) : Integrable g :=
  c.integrable_of_hasCompactSupport (H.2.1.mono fun x a b=>a (h x b))
lemma ip : Integrable fun x=>p x^2 := ii H (H.1.continuous.pow 2) (by simp)
lemma ibp (g d:X→ℝ) (v:X) (a:Differentiable ℝ g) (b:Continuous d) (c:∀x,HasLineDerivAt ℝ g (d x) x v) :
    Z fun x=>d x*p x^2+g x*(2*p x*fderiv ℝ p x v) := by
  have pc := H.1.continuous
  --> pc : Continuous p
  have gc := a.continuous
  --> gc : Continuous g
  have pd := H.1.differentiable (by simp)
  --> pd : Differentiable ℝ p
  have dc := H.1.continuous_fderiv (by simp)
  --> dc : Continuous (fderiv ℝ p)
  have e (x) : fderiv ℝ g x v=d x := ((a x).hasFDerivAt.hasLineDerivAt v).unique (c x)
  have e' (x) : fderiv ℝ (fun x=>p x^2) x v=2*p x*fderiv ℝ p x v := by
    rw [((pd x).hasFDerivAt.pow 2).fderiv]; /-> ⊢ ((2 • p x ^ (2 - 1)) • fderiv ℝ p x) v = 2 * p x * (fderiv ℝ p x) v -/ simp
  have I : Integrable fun x=>d x*p x^2 := ii H (by fun_prop) (by simp +contextual)
  have J : Integrable fun x=>g x*(2*p x*fderiv ℝ p x v) := ii H (by fun_prop) (by simp +contextual)
  have := integral_mul_fderiv_eq_neg_fderiv_mul_of_integrable (μ:=volume) (f:=g) (g:=fun x=>p x^2) (v:=v) (by simpa only [e] using I) (by simpa only [e'] using J) (ii H (by fun_prop) (by simp +contextual)) (by intros; fun_prop) (by intros; /-> a✝ : x✝ ∈ tsupport g  ⊢ DifferentiableAt ℝ (fun x => p x ^ 2) x✝ -/ fun_prop)
  --> this : ∫ (x : X), g x * (fderiv ℝ (fun x => p x ^ 2) x) v = -∫ (x : X), (fderiv ℝ g x) v * p x ^ 2
  simp only [e,e'] at this
  --> this : ∫ (x : X), g x * (2 * p x * (fderiv ℝ p x) v) = -∫ (x : X), d x * p x ^ 2
  exact ⟨I.add J,by rw [integral_add I J]; /-> ⊢ (∫ (a : X), d a * p a ^ 2) + ∫ (a : X), g a * (2 * p a * (fderiv ℝ p a) v) = 0 -/ linarith⟩
lemma one {G D} (g:Good G D) (n a) (i:Fin 8) : ∃z,Z z ∧ ∀x,
    z x-(G (S n a (x i))^2/2-D (S n a (x i))/2-G (S n a (x i))/S n a (x i))*p x^2 ≤  if G (S n a (x i))=0 then 0 else ∑k,fderiv ℝ p x (vv i k)^2/2 := by
  have gd : Differentiable ℝ G := fun s=>(g.1 s).differentiableAt
  have gc := gd.continuous
  --> gc : Continuous G
  have dc := g.2.1
  --> dc : Continuous D
  have h (k:Fin 3) := ibp H (fun x=>G (S n a (x i))*(S n a (x i))⁻¹*(x i k-a k)*(1/2))
    (fun x=>(G (S n a (x i))/S n a (x i)+(D (S n a (x i))-G (S n a (x i))/S n a (x i))*((x i k-a k)/S n a (x i))^2)/2) (vv i k)
    (by fun_prop (disch:=simp [sn])) (by fun_prop (disch:=simp [sn])) (by
      --> k : Fin 3
      --> ⊢ ∀ (x : X), HasLineDerivAt ℝ (fun x => G (S n a (x i)) * (S n a (x i))⁻¹ * ((x i).ofLp k - a.ofLp k) * (1 / 2)) ((G (S n a (x i)) / S n a (x i) + (D (S n a (x i)) - G (S n a (x i)) / S n a (x i)) * (((x i).ofLp k - a.ofLp k) / S n a (x i)) ^ 2) / 2) x (vv i k)
      intro x
      --> x : X
      have l (j) : HasDerivAt (fun t:ℝ=>(x+t • vv i k) i j-a j) (vv i k i j) 0 :=
        ((hasDerivAt_mul_const (vv i k i j)).const_add (x i j)).sub_const (a j)
      have s : HasDerivAt (fun t:ℝ=>S n a ((x+t • vv i k) i)) ((x i k-a k)/S n a (x i)) 0 := by
        refine (((HasDerivAt.fun_sum (u:=univ) fun j _=>(l j).fun_pow 2).add_const (1/((n:ℝ)+1))).sqrt (by positivity)).congr_deriv ?_
        --> ⊢ (∑ i_1, ↑2 * (((x + 0 • vv i k) i).ofLp i_1 - a.ofLp i_1) ^ (2 - 1) * (vv i k i).ofLp i_1) / (2 * √(∑ i_1, (((x + 0 • vv i k) i).ofLp i_1 - a.ofLp i_1) ^ 2 + 1 / (↑n + 1))) = ((x i).ofLp k - a.ofLp k) / S n a (x i)
        simp [vv,S,mul_div_mul_left]
      refine (((((g.1 _).comp 0 s).fun_mul (s.fun_inv (sn _ _ _))).fun_mul (l k)).mul_const (1/2)).congr_deriv ?_
      simp [vv]; /-> ⊢ ((D (S n a (x i)) * … * (S n a (x i))⁻¹ + G (S n a (x i)) * (-(((x i).ofLp k - a.ofLp k) / S n a (x i)) / S n a (x i) ^ 2)) * ((x i).ofLp k - a.ofLp k) + G (S n a (x i)) * (S n a (x i))⁻¹) * 2⁻¹ = (G (S n a (x i)) / S n a (x i) + (D (S n a (x i)) - G (S n a (x i)) / S n a (x i)) * (((x i).ofLp k - a.ofLp k) / S n a (x i)) ^ 2) / 2 -/ ring)
  --> h : ∀ (k : Fin 3), Z fun x => (G (S n a (x i)) / S n a (x i) + (D (S n a (x i)) - G (S n a (x i)) / S n a (x i)) * (((x i).ofLp k - a.ofLp k) / S n a (x i)) ^ 2) / 2 * p x ^ 2 + G (S n a (x i)) * (S n a (x i))⁻¹ * ((x i).ofLp k - a.ofLp k) * (1 / 2) * (2 * p x * (fderiv ℝ p x) (vv i k))
  have ng {g} (h:Z g) : Z fun x=> -g x := ⟨h.1.neg,by rw [integral_neg,h.2,neg_zero]⟩
  refine ⟨_,ng (zs h),fun x=>?_⟩
  --> x : X
  --> ⊢ -∑ i_1, ((G (S n a (x i)) / S n a (x i) + (D (S n a (x i)) - G (S n a (x i)) / S n a (x i)) * (((x i).ofLp i_1 - a.ofLp i_1) / S n a (x i)) ^ 2) / 2 * p x ^ 2 + G (S n a (x i)) * (S n a (x i))⁻¹ * ((x i).ofLp i_1 - a.ofLp i_1) * (1 / 2) * (2 * p x * (fderiv ℝ p x) (vv i i_1))) - … ≤ …
  have s0 := sp n a (x i)
  --> s0 : 0 < S n a (x i)
  have u : ∑k,((x i k-a k)/S n a (x i))^2≤ 1 := by
    simp only [div_pow,←sum_div]
    --> ⊢ (∑ i_1, ((x i).ofLp i_1 - a.ofLp i_1) ^ 2) / S n a (x i) ^ 2 ≤ 1
    rw [div_le_one (by positivity)]
    --> ⊢ ∑ i_1, ((x i).ofLp i_1 - a.ofLp i_1) ^ 2 ≤ S n a (x i) ^ 2
    exact (Real.sqrt_le_iff.1 (nr a (x i) ▸ sg n a (x i))).2
  generalize S n a (x i)=s at *
  --> s : ℝ;  s0 : 0 < s;  u : ∑ k, (((x i).ofLp k - a.ofLp k) / s) ^ 2 ≤ 1
  --> ⊢ -∑ i_1, ((G s / s + (D s - G s / s) * (((x i).ofLp i_1 - a.ofLp i_1) / s) ^ 2) / 2 * p x ^ 2 + G s * s⁻¹ * ((x i).ofLp i_1 - a.ofLp i_1) * (1 / 2) * …) - (G s ^ 2 / 2 - D s / 2 - G s / s) * p x ^ 2 ≤ if G s = 0 then 0 else …
  have m := mul_nonneg (mul_nonneg (sub_nonneg.2 u) (add_nonneg (sub_nonneg.2 ((le_div_iff₀ s0).2 (g.2.2 s s0))) (sq_nonneg (G s)))) (sq_nonneg (p x))
  --> m : 0 ≤ (1 - ∑ k, (((x i).ofLp k - a.ofLp k) / s) ^ 2) * (G s / s - D s + G s ^ 2) * p x ^ 2
  have q (k) := sq_nonneg (fderiv ℝ p x (vv i k)+G s*(x i k-a k)/s*p x)
  --> q : ∀ (k : Fin 3), 0 ≤ ((fderiv ℝ p x) (vv i k) + G s * ((x i).ofLp k - a.ofLp k) / s * p x) ^ 2
  simp only [Fin.sum_univ_three] at m ⊢
  --> m : 0 ≤ (1 - ((((x i).ofLp 0 - a.ofLp 0) / s) ^ 2 + (((x i).ofLp 1 - a.ofLp 1) / s) ^ 2 + (((x i).ofLp 2 - a.ofLp 2) / s) ^ 2)) * (G s / s - D s + G s ^ 2) * p x ^ 2
  --> ⊢ (long)
  split_ifs with e
  --> e : G s = 0  ⊢ (long)
  · rw [e] at m ⊢; /-> m : 0 ≤ … * (0 / s - D s + 0 ^ 2) * p x ^ 2  ⊢ (long) -/ linear_combination m/2
  --> e : ¬G s = 0  ⊢ (long)
  · linear_combination (m+q 0+q 1+q 2)/2
lemma three (n) (i:Fin 8) : ∃z,Z z ∧ ∀x,z x+((375027/100000)-3/S n A0 (x i)-4/S n A1 (x i)-1/S n A2 (x i))*0 ≤  ∑k,fderiv ℝ p x (vv i k)^2/2+
    ((375027/100000)-3/S n A0 (x i)-4/S n A1 (x i)-1/S n A2 (x i)+103/50*((154521/100000)*f (S n A0 (x i))-f (S n A0 (x i))^2/2)+103/50*((96533/25000)*f (S n A1 (x i))-f (S n A1 (x i))^2/2))*p x^2 := by
  obtain ⟨a,A,u⟩ := one H g0 n A0 i
  --> a : X → ℝ;  A : Z a
  --> u : ∀ (x : X), a x - (G0 (S n A0 (x i)) ^ 2 / 2 - D0 (S n A0 (x i)) / 2 - G0 (S n A0 (x i)) / S n A0 (x i)) * p x ^ 2 ≤ if G0 (S n A0 (x i)) = 0 then 0 else ∑ k, (fderiv ℝ p x) (vv i k) ^ 2 / 2
  obtain ⟨b,B,v⟩ := one H g1 n A1 i
  --> b : X → ℝ;  B : Z b
  --> v : ∀ (x : X), b x - (G1 (S n A1 (x i)) ^ 2 / 2 - D1 (S n A1 (x i)) / 2 - G1 (S n A1 (x i)) / S n A1 (x i)) * p x ^ 2 ≤ if G1 (S n A1 (x i)) = 0 then 0 else ∑ k, (fderiv ℝ p x) (vv i k) ^ 2 / 2
  obtain ⟨c,C,w⟩ := one H g2 n A2 i
  --> c : X → ℝ;  C : Z c
  --> w : ∀ (x : X), c x - (G2 (S n A2 (x i)) ^ 2 / 2 - D2 (S n A2 (x i)) / 2 - G2 (S n A2 (x i)) / S n A2 (x i)) * p x ^ 2 ≤ if G2 (S n A2 (x i)) = 0 then 0 else ∑ k, (fderiv ℝ p x) (vv i k) ^ 2 / 2
  refine ⟨_,(A.add B).add C,fun x=>?_⟩
  --> x : X  ⊢ a x + b x + c x + … ≤ …
  obtain ⟨t,e⟩ := tot _ _ _ (sp n A0 (x i)) (sp n A1 (x i)) (sp n A2 (x i)) (ds.1.ge.trans (tr ..)) (ds.2.1.ge.trans (tr ..)) (ds.2.2.ge.trans (tr ..))
  --> t : e0 (S n A0 (x i)) + e1 (S n A1 (x i)) + e2 (S n A2 (x i)) ≤ 375027 / 100000
  --> e : G1 (S n A1 (x i)) = 0 ∧ G2 (S n A2 (x i)) = 0 ∨ G0 (S n A0 (x i)) = 0 ∧ G2 (S n A2 (x i)) = 0 ∨ G0 (S n A0 (x i)) = 0 ∧ G1 (S n A1 (x i)) = 0
  have k (T:ℝ) (h:0≤ T) : (if G0 (S n A0 (x i))=0 then 0 else T)+(if G1 (S n A1 (x i))=0 then 0 else T)+(if G2 (S n A2 (x i))=0 then 0 else T)≤ T := by
    rcases e with e|e|e <;> simp only [e.1,e.2,if_true] <;> split_ifs <;> linarith only [h]
  unfold e0 e1 e2 at t
  linear_combination u x+v x+w x+mul_le_mul_of_nonneg_right t (sq_nonneg (p x))+k (∑k,fderiv ℝ p x (vv i k)^2/2) (by positivity)
lemma ic (a:Space) (i:Fin 8) : Integrable fun x:X=>‖x i-a‖⁻¹*p x^2 := by
  have l : LocallyIntegrable (fun y:Space=>‖y‖⁻¹) := by
    apply locallyIntegrable_of_norm_le_rpow (C:=1) (α:=1)
    --> ⊢ 1 < ↑(Module.finrank ℝ Space)
    all_goals first | (simp [Real.rpow_neg_one]; done) | exact Measurable.aestronglyMeasurable (by fun_prop)
  obtain ⟨R,r⟩ := H.2.1.isCompact.isBounded.subset_closedBall (fun _=>a)
  --> R : ℝ;  r : tsupport p ⊆ Metric.closedBall (fun x => a) R
  have j (k:Fin 8) : Integrable ((Metric.closedBall (0:Space) R).indicator fun y=>if k=i then ‖y‖⁻¹ else 1) := by
    rw [integrable_indicator_iff measurableSet_closedBall]
    --> ⊢ IntegrableOn (fun y => if k = i then ‖y‖⁻¹ else 1) (Metric.closedBall 0 R) volume
    refine LocallyIntegrable.integrableOn_isCompact ?_ (isCompact_closedBall _ _)
    --> ⊢ LocallyIntegrable (fun y => if k = i then ‖y‖⁻¹ else 1) volume
    split_ifs
    --> h✝ : k = i  ⊢ LocallyIntegrable (fun y => ‖y‖⁻¹) volume
    exacts [l,locallyIntegrable_const _]
  have I : IntegrableOn (fun x:X=>‖x i-a‖⁻¹) (tsupport p) := by
    refine (Integrable.fintype_prod fun k=>(j k).comp_sub_right a).integrableOn.congr_fun (fun x h=>?_) (isClosed_tsupport p).measurableSet
    --> x : Fin 8 → Space;  h : x ∈ tsupport p
    --> ⊢ (fun x => ∏ i_1, (Metric.closedBall 0 R).indicator (fun y => if i_1 = i then ‖y‖⁻¹ else 1) (x i_1 - a)) x = ‖x i - a‖⁻¹
    have (k:Fin 8) : ‖x k-a‖≤ R := by rw [←dist_eq_norm]; /-> ⊢ dist (x k) a ≤ R -/ exact (dist_le_pi_dist x (fun _=>a) k).trans (r h)
    simp [Set.indicator,this]
  exact (I.mul_continuousOn (H.1.continuous.pow 2).continuousOn H.2.1).integrable_of_forall_notMem_eq_zero fun x h=>by simp [image_eq_zero_of_notMem_tsupport h]
def Y (g:ℕ→X→ℝ) := (∀n,Integrable (g n)) ∧ Tendsto (fun n=>∫x,g n x) atTop (𝓝 0)
omit H in
lemma ys {m} {g:Fin m→ℕ→X→ℝ} (h:∀i,Y (g i)) : Y fun n x=>∑i,g i n x := by
  refine ⟨fun n=>integrable_finset_sum _ fun i _=>(h i).1 n,?_⟩
  --> ⊢ Tendsto (fun n => ∫ (x : X), (fun n x => ∑ i, g i n x) n x) atTop (𝓝 0)
  have := (tendsto_finset_sum univ fun i _=>(h i).2).congr fun n=>(integral_finset_sum _ fun i _=>(h i).1 n).symm
  --> this : Tendsto (fun n => ∫ (a : X), ∑ i, g i n a ∂volume) atTop (𝓝 (∑ c, 0))
  simpa using this
lemma er (c:ℝ) (a:Space) (i:Fin 8) : Y fun n x=>c*(‖x i-a‖⁻¹*p x^2-(S n a (x i))⁻¹*p x^2) := by
  have pc := H.1.continuous
  --> pc : Continuous p
  have I (n) : Integrable fun x:X=>(S n a (x i))⁻¹*p x^2 := ii H (by fun_prop (disch:=simp [sn])) (by simp +contextual)
  have A : ∀ᵐx:X,0<‖x i-a‖ := (Measure.ae_eval_ne (fun _:Fin 8=>(volume:Measure Space)) i a).mono fun x h=>norm_pos_iff.2 (sub_ne_zero.2 h)
  have T := tendsto_integral_of_dominated_convergence (f:=fun x:X=>‖x i-a‖⁻¹*p x^2) _ (fun n=>(I n).1) (ic H a i) (fun n=>A.mono fun x h=>by
    --> n : ℕ;  x : X;  h : 0 < ‖x i - a‖  ⊢ ‖(S n a (x i))⁻¹ * p x ^ 2‖ ≤ ‖x i - a‖⁻¹ * p x ^ 2
    have := sp n a (x i)
    --> this : 0 < S n a (x i)
    rw [Real.norm_of_nonneg (by positivity)]; gcongr; apply sg) (A.mono fun x h=>by
    --> x : X;  h : 0 < ‖x i - a‖
    --> ⊢ Tendsto (fun n => (S n a (x i))⁻¹ * p x ^ 2) atTop (𝓝 (‖x i - a‖⁻¹ * p x ^ 2))
    refine (Tendsto.inv₀ ?_ h.ne').mul_const _
    --> ⊢ Tendsto (fun n => S n a (x i)) atTop (𝓝 ‖x i - a‖)
    simpa only [nr,S,add_zero] using (tendsto_one_div_add_atTop_nhds_zero_nat.const_add (∑k,(x i k-a k)^2)).sqrt)
  --> T : Tendsto (fun n => ∫ (a_1 : X), (S n a (a_1 i))⁻¹ * p a_1 ^ 2) atTop (𝓝 (∫ (a_1 : X), ‖a_1 i - a‖⁻¹ * p a_1 ^ 2))
  refine ⟨fun n=>((ic H a i).sub (I n)).const_mul c,?_⟩
  --> ⊢ Tendsto (fun n => ∫ (x : X), (fun n x => …) n x) atTop (𝓝 0)
  have U := (tendsto_sub_nhds_zero_iff.2 T).const_mul (-c)
  --> U : Tendsto (fun x => -c * ((∫ (a_1 : X), (S x a (a_1 i))⁻¹ * p a_1 ^ 2) - ∫ (a_1 : X), ‖a_1 i - a‖⁻¹ * p a_1 ^ 2)) atTop (𝓝 (-c * 0))
  rw [mul_zero] at U
  --> U : Tendsto … atTop (𝓝 0)
  refine U.congr fun n=>?_
  --> n : ℕ
  --> ⊢ -c * ((∫ (a_1 : X), (S n a (a_1 i))⁻¹ * p a_1 ^ 2) - ∫ (a_1 : X), ‖a_1 i - a‖⁻¹ * p a_1 ^ 2) = …
  simp only [integral_const_mul,integral_sub (ic H a i) (I _)]
  --> ⊢ … = c * ((∫ (a_1 : X), ‖a_1 i - a‖⁻¹ * p a_1 ^ 2) - ∫ (a_1 : X), (S n a (a_1 i))⁻¹ * p a_1 ^ 2)
  exact (show ∀ u v:ℝ, -c*(u-v)=c*(v-u) by intros; ring) _ _
lemma low : -43.8798≤ M.energy p := by
  rw [en]
  --> ⊢ -43.8798 ≤ ∫ (x : Fin 8 → Space), K p x + (coulomb nuclei x + nuclearRepulsion nuclei) * p x ^ 2
  by_cases I : Integrable fun x=>K p x+(coulomb nuclei x+nuclearRepulsion nuclei)*p x^2
  swap
  --> I : ¬Integrable (fun x => K p x + (coulomb nuclei x + nuclearRepulsion nuclei) * p x ^ 2) volume
  · rw [integral_undef I]; /-> ⊢ -43.8798 ≤ 0 -/ norm_num
  --> I : Integrable (fun x => K p x + (coulomb nuclei x + nuclearRepulsion nuclei) * p x ^ 2) volume
  have y := ys fun i=>ys fun k=>er H (![3,4,1] k) (![A0,A1,A2] k) i
  --> y : Y fun n x => ∑ i, ∑ i_1, ![3, 4, 1] i_1 * (‖x i - ![A0, A1, A2] i_1‖⁻¹ * p x ^ 2 - (S n (![A0, A1, A2] i_1) (x i))⁻¹ * p x ^ 2)
  have T := y.2.const_add (M.energy p)
  --> T : Tendsto (fun x => M.energy p + ∫ (x_1 : X), (fun n x => ∑ i, ∑ i_1, ![3, 4, 1] i_1 * (‖x i - ![A0, A1, A2] i_1‖⁻¹ * p x ^ 2 - (S n (![A0, A1, A2] i_1) (x i))⁻¹ * p x ^ 2)) x x_1) atTop (𝓝 (M.energy p + 0))
  rw [add_zero,en] at T
  --> T : Tendsto (fun x => (∫ (x : Fin 8 → Space), K p x + (coulomb nuclei x + nuclearRepulsion nuclei) * p x ^ 2) + …) atTop (𝓝 (∫ (x : Fin 8 → Space), K p x + (coulomb nuclei x + nuclearRepulsion nuclei) * p x ^ 2))
  refine ge_of_tendsto' T fun n=>?_
  --> n : ℕ
  --> ⊢ -43.8798 ≤ (∫ (x : Fin 8 → Space), …) + ∫ (x : X), (fun n x => ∑ i, ∑ i_1, ![3, 4, 1] i_1 * (‖x i - ![A0, A1, A2] i_1‖⁻¹ * p x ^ 2 - (S n (![A0, A1, A2] i_1) (x i))⁻¹ * p x ^ 2)) n x
  choose z a b using three H n
  --> z : Fin 8 → X → ℝ;  a : ∀ (i : Fin 8), Z (z i)
  --> b : ∀ (i : Fin 8) (x : X), z i x + (375027 / 100000 - 3 / S n A0 (x i) - 4 / S n A1 (x i) - 1 / S n A2 (x i)) * 0 ≤ ∑ k, (fderiv ℝ p x) (vv i k) ^ 2 / 2 + (375027 / 100000 - 3 / S n A0 (x i) - 4 / S n A1 (x i) - 1 / S n A2 (x i) + 103 / 50 * (154521 / 100000 * f (S n A0 (x i)) - f (S n A0 (x i)) ^ 2 / 2) + 103 / 50 * (96533 / 25000 * f (S n A1 (x i)) - f (S n A1 (x i)) ^ 2 / 2)) * p x ^ 2
  have J := (ip H).const_mul (-43.8798)
  --> J : Integrable (fun x => -43.8798 * p x ^ 2) volume
  have e : ∫x,(-43.8798*p x^2+∑i,z i x)= -43.8798 := by
    rw [integral_add J (zs a).1,(zs a).2,integral_const_mul,H.2.2.2]; /-> ⊢ -43.8798 * 1 + 0 = -43.8798 -/ ring
  rw [←integral_add I (y.1 n)]
  --> ⊢ -43.8798 ≤ ∫ (a : Fin 8 → Space), K p a + (coulomb nuclei a + nuclearRepulsion nuclei) * p a ^ 2 + … n a
  refine e.ge.trans (integral_mono_ae (J.add (zs a).1) (I.add (y.1 n)) ?_)
  --> ⊢ (fun x => -43.8798 * p x ^ 2 + ∑ i, z i x) ≤ᵐ[volume] fun a => …
  filter_upwards [ae_all_iff.2 fun i=>ae_all_iff.2 (ane i)] with x h
  --> x : X;  h : ∀ (i i_1 : Fin 8), i_1 < i → x i ≠ x i_1
  --> ⊢ -43.8798 * p x ^ 2 + ∑ i, z i x ≤ K p x + (coulomb nuclei x + nuclearRepulsion nuclei) * p x ^ 2 + …
  have r := sum_le_sum (s:=univ) fun i _=>sum_le_sum (s:=Iio i) fun j k=>pair n _ _ (h i j (mem_Iio.1 k))
  --> r : ∑ i, ∑ i_1 < i, (103 / 50 * (f (S n A0 (x i)) * f (S n A0 (x i_1))) + 103 / 50 * (f (S n A1 (x i)) * f (S n A1 (x i_1)))) ≤ ∑ i, ∑ i_1 < i, 1 / ‖x i - x i_1‖
  simp only [sum_add_distrib,←mul_sum _ _ (103/50:ℝ)] at r
  --> r : 103 / 50 * ∑ i, ∑ i_1 < i, f (S n A0 (x i)) * f (S n A0 (x i_1)) + 103 / 50 * ∑ i, ∑ i_1 < i, f (S n A1 (x i)) * f (S n A1 (x i_1)) ≤ ∑ i, ∑ i_1 < i, 1 / ‖x i - x i_1‖
  have m {a b:ℝ} (h:a≤ b) := mul_le_mul_of_nonneg_right h (sq_nonneg (p x))
  --> m : ∀ {a b : ℝ}, a ≤ b → a * p x ^ 2 ≤ b * p x ^ 2
  have u := quad (fun i=>f (S n A0 (x i))) (154521/100000)
  --> u : ∑ i, (154521 / 100000 * f (S n A0 (x i)) - f (S n A0 (x i)) ^ 2 / 2) ≤ (154521 / 100000) ^ 2 / 2 + ∑ i, ∑ j < i, f (S n A0 (x i)) * f (S n A0 (x j))
  have v := quad (fun i=>f (S n A1 (x i))) (96533/25000)
  --> v : ∑ i, (96533 / 25000 * f (S n A1 (x i)) - f (S n A1 (x i)) ^ 2 / 2) ≤ (96533 / 25000) ^ 2 / 2 + ∑ i, ∑ j < i, f (S n A1 (x i)) * f (S n A1 (x j))
  have w := sum_le_sum (s:=univ) fun i _=>b i x
  --> w : ∑ i, (z i x + (375027 / 100000 - 3 / S n A0 (x i) - 4 / S n A1 (x i) - 1 / S n A2 (x i)) * 0) ≤ ∑ i, (∑ k, (fderiv ℝ p x) (vv i k) ^ 2 / 2 + (375027 / 100000 - 3 / S n A0 (x i) - 4 / S n A1 (x i) - 1 / S n A2 (x i) + 103 / 50 * (154521 / 100000 * f (S n A0 (x i)) - f (S n A0 (x i)) ^ 2 / 2) + 103 / 50 * (96533 / 25000 * f (S n A1 (x i)) - f (S n A1 (x i)) ^ 2 / 2)) * p x ^ 2)
  have c : -43.8798+8*(375027/100000)+103/100*((154521/100000)^2+(96533/25000)^2)≤ nuclearRepulsion nuclei := by linarith only [nn.1]
  generalize nuclearRepulsion nuclei=N at c ⊢
  --> N : ℝ
  --> c : -43.8798 + 8 * (375027 / 100000) + 103 / 100 * ((154521 / 100000) ^ 2 + (96533 / 25000) ^ 2) ≤ N
  --> ⊢ -43.8798 * p x ^ 2 + ∑ i, z i x ≤ K p x + (coulomb nuclei x + N) * p x ^ 2 + …
  simp only [K,kinetic,coulomb,nu,vv,List.map,List.sum_cons,List.sum_nil,Fin.sum_univ_eight,Fin.sum_univ_three,Matrix.cons_val] at r u v w ⊢
  linear_combination w+m r+103/50*m u+103/50*m v+m c
lemma ik : Integrable (K p) := by
  have dc := H.1.continuous_fderiv (by simp)
  --> dc : Continuous (fderiv ℝ p)
  refine Continuous.integrable_of_hasCompactSupport (by unfold K kinetic; fun_prop) ((H.2.1.fderiv ℝ).mono fun x a b=>a ?_)
  --> x : Fin 8 → Space;  a : x ∈ Function.support (K p);  b : fderiv ℝ p x = 0  ⊢ K p x = 0
  simp [K,kinetic,b]
def Rp (x:X) := ∑i,∑j∈Iio i,1/‖x i-x j‖
lemma scale (t:ℝ) (h:0<t) : ∃q,M.IsState q ∧ (∫x,K q x+(Rp x+nuclearRepulsion nuclei)*q x^2)=∫x,t^2*K p x+nuclearRepulsion nuclei*p x^2+t*(Rp x*p x^2) := by
  obtain ⟨c,e⟩ : ∃c:ℝ,c^2=t^Module.finrank ℝ X := ⟨_,Real.sq_sqrt (by positivity)⟩
  have J (g:X→ℝ) : ∫x,c^2*g (t • x)=∫x,g x := by
    rw [integral_const_mul,Measure.integral_comp_smul_of_nonneg volume g t (hR:=h.le),e,smul_eq_mul]; /-> ⊢ t ^ Module.finrank ℝ X * ((t ^ Module.finrank ℝ X)⁻¹ * ∫ (x : X), g x) = ∫ (x : X), g x -/ field_simp
  have s := H.1
  --> s : ContDiff ℝ (↑⊤) p
  refine ⟨fun x=>c*p (t • x),⟨by fun_prop,(H.2.1.comp_smul h.ne').mul_left,fun i j a b x=>?_,?_⟩,?_⟩
  --> i j : Fin 8;  a : i ≠ j;  b : ↑i < 4 ↔ ↑j < 4;  x : Fin 8 → Space
  --> ⊢ (fun x => c * p (t • x)) (x ∘ ⇑(Equiv.swap i j)) = -(fun x => c * p (t • x)) x
  · exact (congrArg (c*·) (H.2.2.1 i j a b (t • x))).trans (mul_neg _ _)
  --> ⊢ ∫ (x : Fin 8 → Space), (fun x => c * p (t • x)) x ^ 2 = 1
  · simp only [mul_pow]; /-> ⊢ ∫ (x : Fin 8 → Space), c ^ 2 * p (t • x) ^ 2 = 1 -/ exact (J _).trans H.2.2.2
  --> ⊢ ∫ (x : Fin 8 → Space), K (fun x => c * p (t • x)) x + (Rp x + nuclearRepulsion nuclei) * (fun x => c * p (t • x)) x ^ 2 = …
  refine Eq.trans ?_ (J _)
  --> ⊢ … = ∫ (x : X), c ^ 2 * (t ^ 2 * K p (t • x) + nuclearRepulsion nuclei * p (t • x) ^ 2 + t * (Rp (t • x) * p (t • x) ^ 2))
  congr 1; funext x
  --> x : Fin 8 → Space
  --> ⊢ K (fun x => c * p (t • x)) x + (Rp x + nuclearRepulsion nuclei) * (fun x => c * p (t • x)) x ^ 2 = c ^ 2 * (t ^ 2 * K p (t • x) + nuclearRepulsion nuclei * p (t • x) ^ 2 + t * (Rp (t • x) * p (t • x) ^ 2))
  have d (v) : fderiv ℝ (fun x=>c*p (t • x)) x v=c*t*fderiv ℝ p (t • x) v := by
    erw [(((s.differentiable (by simp) _).hasFDerivAt.comp x ((hasFDerivAt_id x).const_smul t)).const_mul c).fderiv]
    --> ⊢ (c • fderiv ℝ p ((t • id) x) ∘SL (t • ContinuousLinearMap.id ℝ (Fin 8 → Space))) v = c * t * (fderiv ℝ p (t • x)) v
    simp [mul_assoc]
  have r : Rp x=t*Rp (t • x) := by
    simp only [Rp,mul_sum,Pi.smul_apply,←smul_sub,norm_smul,Real.norm_of_nonneg h.le,←mul_div_assoc,mul_div_mul_left _ _ h.ne']
  simp only [K,kinetic,d,Fin.sum_univ_eight,Fin.sum_univ_three]
  rw [r]; ring
lemma drop : M.energy p≤ max 0 (∫x,K p x+(Rp x+nuclearRepulsion nuclei)*p x^2) := by
  rw [en]
  --> ⊢ ∫ (x : Fin 8 → Space), K p x + (coulomb nuclei x + nuclearRepulsion nuclei) * p x ^ 2 ≤ …
  by_cases I : Integrable fun x=>K p x+(coulomb nuclei x+nuclearRepulsion nuclei)*p x^2
  swap
  --> I : ¬Integrable (fun x => K p x + (coulomb nuclei x + nuclearRepulsion nuclei) * p x ^ 2) volume
  · rw [integral_undef I]; /-> ⊢ 0 ≤ max 0 (∫ (x : Fin 8 → Space), K p x + (Rp x + nuclearRepulsion nuclei) * p x ^ 2) -/ simp
  --> I : Integrable (fun x => K p x + (coulomb nuclei x + nuclearRepulsion nuclei) * p x ^ 2) volume
  have J := integrable_finset_sum univ fun i _=>(((ic H A0 i).const_mul 3).add ((ic H A1 i).const_mul 4)).add (ic H A2 i)
  --> J : Integrable (fun a => ∑ i, (((fun x => 3 * (‖x i - A0‖⁻¹ * p x ^ 2)) + fun x => 4 * (‖x i - A1‖⁻¹ * p x ^ 2)) + fun x => ‖x i - A2‖⁻¹ * p x ^ 2) a) volume
  refine le_max_of_le_right ((integral_mono I (I.add J) fun x=>?_).trans_eq ?_)
  --> x : Fin 8 → Space
  --> ⊢ … ≤ ((fun x => K p x + (coulomb nuclei x + nuclearRepulsion nuclei) * p x ^ 2) + fun a => ∑ i, (((fun x => 3 * (‖x i - A0‖⁻¹ * p x ^ 2)) + fun x => 4 * (‖x i - A1‖⁻¹ * p x ^ 2)) + fun x => ‖x i - A2‖⁻¹ * p x ^ 2) a) x
  · simp only [Pi.add_apply]; /-> ⊢ … ≤ … + ∑ x_1, (3 * (‖x x_1 - A0‖⁻¹ * p x ^ 2) + 4 * (‖x x_1 - A1‖⁻¹ * p x ^ 2) + ‖x x_1 - A2‖⁻¹ * p x ^ 2) -/ exact le_add_of_nonneg_right (by positivity)
  --> ⊢ ∫ (x : Fin 8 → Space), ((fun x => …) + fun a => ∑ i, (((fun x => 3 * (‖x i - A0‖⁻¹ * p x ^ 2)) + fun x => 4 * (‖x i - A1‖⁻¹ * p x ^ 2)) + fun x => ‖x i - A2‖⁻¹ * p x ^ 2) a) x = ∫ (x : Fin 8 → Space), …
  congr 1; funext x
  --> x : Fin 8 → Space
  --> ⊢ ((fun x => K p x + (coulomb nuclei x + nuclearRepulsion nuclei) * p x ^ 2) + fun a => ∑ i, (((fun x => 3 * (‖x i - A0‖⁻¹ * p x ^ 2)) + fun x => 4 * (‖x i - A1‖⁻¹ * p x ^ 2)) + fun x => ‖x i - A2‖⁻¹ * p x ^ 2) a) x = K p x + (Rp x + nuclearRepulsion nuclei) * p x ^ 2
  simp only [Pi.add_apply,Rp,coulomb,nu,List.map,List.sum_cons,List.sum_nil,Fin.sum_univ_eight]; ring
lemma upp : ∃q,M.IsState q ∧ M.energy q≤ 3.9395 := by
  have c : Continuous fun t:ℝ=>t^2*(∫x,K p x)+nuclearRepulsion nuclei+t*∫x,Rp x*p x^2 := by fun_prop
  obtain ⟨t,h,k⟩ := ((c.tendsto 0).eventually_lt_const (u:=3.9395) (by simpa using nn.2)).exists_gt
  --> t : ℝ;  h : 0 < t
  --> k : (t ^ 2 * ∫ (x : Fin 8 → Space), K p x) + nuclearRepulsion nuclei + t * ∫ (x : X), Rp x * p x ^ 2 < 3.9395
  obtain ⟨q,a,b⟩ := scale H t h
  --> q : (Fin 8 → Space) → ℝ;  a : M.IsState q
  --> b : ∫ (x : Fin 8 → Space), K q x + (Rp x + nuclearRepulsion nuclei) * q x ^ 2 = ∫ (x : Fin 8 → Space), t ^ 2 * K p x + nuclearRepulsion nuclei * p x ^ 2 + t * (Rp x * p x ^ 2)
  refine ⟨q,a,(drop a).trans (max_le (by norm_num) ?_)⟩
  --> ⊢ ∫ (x : Fin 8 → Space), K q x + (Rp x + nuclearRepulsion nuclei) * q x ^ 2 ≤ 3.9395
  rw [b]
  --> ⊢ ∫ (x : Fin 8 → Space), t ^ 2 * K p x + nuclearRepulsion nuclei * p x ^ 2 + t * (Rp x * p x ^ 2) ≤ 3.9395
  have A := (ik H).const_mul (t^2)
  --> A : Integrable (fun x => t ^ 2 * K p x) volume
  have B := (ip H).const_mul (nuclearRepulsion nuclei)
  --> B : Integrable (fun x => nuclearRepulsion nuclei * p x ^ 2) volume
  have C : Integrable fun x=>t^2*K p x+nuclearRepulsion nuclei*p x^2 := A.add B
  by_cases I : Integrable fun x=>t*(Rp x*p x^2)
  --> I : Integrable (fun x => t * (Rp x * p x ^ 2)) volume
  · rw [integral_add C I,integral_add A B]
    --> ⊢ ((∫ (a : Fin 8 → Space), t ^ 2 * K p a) + ∫ (a : Fin 8 → Space), nuclearRepulsion nuclei * p a ^ 2) + ∫ (a : Fin 8 → Space), t * (Rp a * p a ^ 2) ≤ 3.9395
    simpa only [integral_const_mul,H.2.2.2,mul_one] using k.le
  --> I : ¬Integrable (fun x => t * (Rp x * p x ^ 2)) volume
  · rw [integral_undef]
    --> ⊢ 0 ≤ 3.9395
    · norm_num
    --> ⊢ ¬Integrable (fun x => t ^ 2 * K p x + nuclearRepulsion nuclei * p x ^ 2 + t * (Rp x * p x ^ 2)) volume
    exact fun j=>I ((integrable_add_iff_integrable_right' C).1 j)
end
lemma ex : ∃p,M.IsState p := …  -- left out, as it's proved elsewhere
theorem main : Facts → Claim (-43.8798) ∧ ¬Claim (3.9396) := by
  intro _
  --> a✝ : Facts
  obtain ⟨p,h⟩ := ex
  --> p : (Fin 8 → Space) → ℝ;  h : M.IsState p
  obtain ⟨q,a,b⟩ := upp h
  --> q : (Fin 8 → Space) → ℝ;  a : M.IsState q;  b : M.energy q ≤ 3.9395
  have l : ∀e∈M.energy '' {p | M.IsState p},-43.8798≤ e := by
    rintro _ ⟨p,h,rfl⟩; /-> h✝ : M.IsState p✝;  h : p ∈ {p | M.IsState p}  ⊢ -43.8798 ≤ M.energy p -/ exact low h
  refine ⟨le_csInf ⟨_,q,a,rfl⟩ l,fun k=>?_⟩
  --> k : Claim 3.9396  ⊢ False
  have := (le_trans k (csInf_le ⟨_,l⟩ ⟨q,a,rfl⟩)).trans b
  --> this : 3.9396 ≤ 3.9395
  norm_num at this
```
